# Confined AlS: bounds proved in Lean

## Problem

I want rigorous lower and upper bounds on the ground-state energy of AlS with its nuclei 3.881 bohr apart under confinement, in hartree. A hard wall, on which the wave function vanishes, keeps the electrons inside an ellipsoid about the origin, with semi-axes of 2.6, 2.1 and 5.8 bohr along x, y and z. Otherwise the Hamiltonian is the nonrelativistic Coulomb one, with fixed point nuclei, and the energy includes their repulsion. The Lean file below gives their positions in bohr.

## Result

The exact value is between -4135 and 646.881.

## The claim in Lean 4

```lean
import Mathlib

open MeasureTheory

abbrev Space := EuclideanSpace ℝ (Fin 3)

/-- `N` quantum particles: their masses, their potential energy, and a condition on their wave function. -/
structure Particles (N : ℕ) where
  mass : Fin N → ℝ
  potential : (Fin N → Space) → ℝ
  Allowed : ((Fin N → Space) → ℝ) → Prop

def Particles.IsState {N : ℕ} (S : Particles N) (ψ : (Fin N → Space) → ℝ) : Prop :=
  ContDiff ℝ (⊤ : ℕ∞) ψ ∧ HasCompactSupport ψ ∧ S.Allowed ψ ∧ ∫ x, ψ x ^ 2 = 1

noncomputable def kinetic {N : ℕ} (mass : Fin N → ℝ) (ψ : (Fin N → Space) → ℝ)
    (x : Fin N → Space) : ℝ :=
  ∑ i, ∑ k, fderiv ℝ ψ x (Pi.single i (EuclideanSpace.single k 1)) ^ 2 / (2 * mass i)

noncomputable def Particles.energy {N : ℕ} (S : Particles N) (ψ : (Fin N → Space) → ℝ) : ℝ :=
  ∫ x, (kinetic S.mass ψ x + S.potential x * ψ x ^ 2)

noncomputable def Particles.groundEnergy {N : ℕ} (S : Particles N) : ℝ :=
  sInf (S.energy '' {ψ | S.IsState ψ})

/-- The Pauli principle for electrons, of which the first `up` have spin up and the rest spin down. -/
def Pauli {N : ℕ} (up : ℕ) (ψ : (Fin N → Space) → ℝ) : Prop :=
  ∀ i j : Fin N, i ≠ j → (i.val < up ↔ j.val < up) → ∀ x, ψ (x ∘ Equiv.swap i j) = -ψ x

/-- The Coulomb energy of electrons at `x`, among nuclei given as (charge, position). -/
noncomputable def coulomb {N : ℕ} (nuclei : List (ℝ × Space)) (x : Fin N → Space) : ℝ :=
  ∑ i, ((∑ j ∈ Finset.Iio i, 1 / ‖x i - x j‖) - (nuclei.map fun n => n.1 / ‖x i - n.2‖).sum)

/-- The Coulomb repulsion of the nuclei, with each pair counted once. -/
noncomputable def nuclearRepulsion : List (ℝ × Space) → ℝ
  | [] => 0
  | n :: rest => (rest.map fun m => n.1 * m.1 / ‖n.2 - m.2‖).sum + nuclearRepulsion rest

/-- `N` electrons, `up` of them with spin up, among fixed nuclei. -/
noncomputable def molecule (N up : ℕ) (nuclei : List (ℝ × Space)) : Particles N where
  mass _ := 1
  potential x := coulomb nuclei x + nuclearRepulsion nuclei
  Allowed := Pauli up

/-- The same particles, with a further condition on their wave function. -/
def Particles.restrict {N : ℕ} (S : Particles N) (P : ((Fin N → Space) → ℝ) → Prop) : Particles N :=
  { S with Allowed := fun ψ => S.Allowed ψ ∧ P ψ }

/-- The same particles, with `V` added to their potential energy. -/
def Particles.perturb {N : ℕ} (S : Particles N) (V : (Fin N → Space) → ℝ) : Particles N :=
  { S with potential := fun x => S.potential x + V x }

/-- The energy levels, by the min-max principle. They are counted from 0, with multiplicity. -/
noncomputable def Particles.level {N : ℕ} (S : Particles N) (k : ℕ) : ℝ :=
  sInf {E | ∃ ψ : Fin (k + 1) → (Fin N → Space) → ℝ, ∀ c : Fin (k + 1) → ℝ, ∑ a, c a ^ 2 = 1 →
    S.IsState (∑ a, c a • ψ a) ∧ S.energy (∑ a, c a • ψ a) ≤ E}

noncomputable def mean {N : ℕ} (f ψ : (Fin N → Space) → ℝ) : ℝ :=
  ∫ x, f x * ψ x ^ 2

/-- The value of `A` in the ground state, or its least value if there are several: the lower limit of
`A ψ` as the energy of `ψ` tends to the lowest. -/
noncomputable def Particles.groundValue {N : ℕ} (S : Particles N) (A : ((Fin N → Space) → ℝ) → ℝ) : ℝ :=
  sSup {a | ∃ ε > 0, ∀ ψ, S.IsState ψ → S.energy ψ ≤ S.groundEnergy + ε → a ≤ A ψ}

/-- The same particles, kept inside `region` by a hard wall. -/
def Particles.confine {N : ℕ} (S : Particles N) (region : Set Space) : Particles N :=
  S.restrict fun ψ => ∀ x, ψ x ≠ 0 → ∀ i, x i ∈ region

noncomputable def nuclei : List (ℝ × Space) :=
  [(16, !₂[0, 0, 1.74]), (13, !₂[0, 0, -2.141])]

def region : Set Space :=
  {r | (r 0 / 2.6) ^ 2 + (r 1 / 2.1) ^ 2 + (r 2 / 5.8) ^ 2 < 1}

noncomputable def quantity : ℝ :=
  ((molecule 29 15 nuclei).confine region).groundEnergy

def Claim (bound : ℝ) : Prop :=
  bound ≤ quantity
```

No numerical facts are assumed, so `Facts` below is just `True`.

## Proof

Comments that start with `-->` or `/->` are Lean's own output: what is new in the first goal and its hypotheses before the next tactic, apart from very long entries. In them, … is a subterm that hasn't changed since that goal or hypothesis was last shown.

```lean
def ci : Fin 29 → Fin 3 → ℤ := ![![17, 1384, 1779], ![54, 1536, 142], ![-1561, 755, 61], ![881, 733, -3036], ![-862, -745, -3041], ![1612, -698, 140], ![-855, 746, -3047], ![1, 0, 1741], ![-1426, 653, 1736], ![-1396, 732, -1531], ![83, -1372, 1752], ![-1402, -729, -1518], ![1433, -717, -1425], ![21, -946, 3531], ![9, -1422, -1477], ![662, 0, -4497], ![-1412, -668, 1736], ![-631, -1, -4531], ![-1536, -786, 51], ![1414, 720, -1490], ![1811, -1, 1735], ![1389, -1, 3230], ![20, 930, 3564], ![1575, 741, 133], ![16, 1430, -1449], ![44, -1537, 170], ![-1344, 0, 3342], ![-6, 1, 5014], ![877, -736, -3034]]
def dd : Fin 29 → Fin 29 → ℕ := ![![0, 636, 921, 3814, 3983, 1390, 3825, 383, 442, 2346, 1755, 2586, 2498, 1527, 2889, 5289, 1136, 5323, 148… (a table of numbers)
def da : Fin 29 → ℕ := ![2027, 2976, 3252, 5592, 5595, 3211, 5599, 868, 2301, 4397, 2027, 4388, 4319, 2759, 4216, 6855, 2297, 6884, 3255, 4367, 2419, 2790, 2778, 3208, 4196, 2955, 2841, 3841, 5590]
def db : Fin 29 → ℕ := ![4833, 3493, 3623, 2319, 2317, 3692, 2317, 4439, 4920, 2519, 4811, 2528, 2588, 6361, 2304, 3124, 4918, 3144, 3612, 2545, 4975, 6188, 6389, 3680, 2327, 3514, 6281, 7689, 2317]
def UU : ℚ := 646.88
noncomputable section
open Finset Filter Topology
abbrev X := Fin 29 → Space
abbrev SS := (molecule 29 15 nuclei).confine region
def ee (i : Fin 29) (k : Fin 3) : X := Pi.single i (EuclideanSpace.single k 1)
instance : (volume : Measure X).IsAddHaarMeasure := Measure.pi.isAddHaarMeasure _
structure Nice (f : X → ℝ) : Prop where
  c : Continuous f
  s : HasCompactSupport f
lemma Nice.m {f g : X → ℝ} (h : Nice f) (c : Continuous g) : Integrable fun x => g x*f x :=
  (c.mul h.c).integrable_of_hasCompactSupport h.s.mul_left
lemma Nice.q {f g : X → ℝ} (h : Nice f) (c : Continuous g) : Integrable fun x => g x*f x^2 := by
  simpa [sq,mul_assoc] using h.m (c.mul h.c)
lemma Nice.i {f} (h : Nice f) : Integrable fun x => f x^2 := by simpa [sq] using h.m h.c
abbrev Sm (f : X → ℝ) := ContDiff ℝ (⊤:ℕ∞) f
lemma dc {f} (h : Sm f) (v) : Continuous fun x => fderiv ℝ f x v :=
  (h.continuous_fderiv (by simp)).clm_apply continuous_const
lemma df {f} (h : Sm f) : Differentiable ℝ f := h.differentiable (by simp)
lemma dn {f} (h : Sm f) (s : HasCompactSupport f) (v) : Nice fun x => fderiv ℝ f x v := ⟨dc h v,s.fderiv_apply ℝ v⟩
lemma ld {f} (h : Sm f) {x v d} (H : HasDerivAt (fun t:ℝ => f (x+t•v)) d 0) : fderiv ℝ f x v=d :=
  HasDerivAt.unique ((df h x).hasFDerivAt.hasLineDerivAt v) H
lemma ibp {f F} (h : Sm f) (s : HasCompactSupport f) (H : Sm F) (v) :
    ∫ x, (fderiv ℝ F x v-F x^2)*f x^2 ≤ ∫ x, fderiv ℝ f x v^2 := by
  have n : Nice f := ⟨h.continuous,s⟩
  have m : Nice (f*f) := ⟨n.c.mul n.c,s.mul_left⟩
  have a := (dn (f:=f*f) (h.mul h) m.s v).m H.continuous
  --> a : Integrable (fun x => F x * (fderiv ℝ (f * f) x) v) volume
  have b := m.m (dc H v)
  --> b : Integrable (fun x => (fderiv ℝ F x) v * (f * f) x) volume
  have e := integral_mul_fderiv_eq_neg_fderiv_mul_of_integrable b a (m.m H.continuous) (fun x _ => df H x) (fun x _ => df (h.mul h) x)
  --> e : ∫ (x : X), F x * (fderiv ℝ (f * f) x) v = -∫ (x : X), (fderiv ℝ F x) v * (f * f) x
  have l := integral_mono (n.q ((dc H v).sub (H.continuous.pow 2))) ((dn h s v).i.add (a.add b)) (fun x => by
    --> x : X
    --> ⊢ ((fun x => (fderiv ℝ F x) v) - F ^ 2) x * f x ^ 2 ≤ ((fun x => (fderiv ℝ f x) v ^ 2) + ((fun x => F x * (fderiv ℝ (f * f) x) v) + fun x => (fderiv ℝ F x) v * (f * f) x)) x
    simp [fderiv_mul (df h x) (df h x)]
    --> ⊢ ((fderiv ℝ F x) v - F x ^ 2) * f x ^ 2 ≤ (fderiv ℝ f x) v ^ 2 + (F x * (f x * (fderiv ℝ f x) v + f x * (fderiv ℝ f x) v) + (fderiv ℝ F x) v * (f x * f x))
    nlinarith [sq_nonneg (fderiv ℝ f x v+F x*f x)])
  --> l : ∫ (x : X), ((fun x => (fderiv ℝ F x) v) - F ^ 2) x * f x ^ 2 ≤ ∫ (x : X), ((fun x => (fderiv ℝ f x) v ^ 2) + ((fun x => F x * (fderiv ℝ (f * f) x) v) + fun x => (fderiv ℝ F x) v * (f * f) x)) x
  rw [integral_add' (dn h s v).i (a.add b),integral_add' a b,e] at l
  --> l : … ≤ (∫ (a : X), (fderiv ℝ f a) v ^ 2) + ((-∫ (x : X), (fderiv ℝ F x) v * (f * f) x) + ∫ (a : X), (fderiv ℝ F a) v * (f * f) a)
  simpa using l
lemma isum {f : Fin 29 → Fin 3 → X → ℝ} (h : ∀ i k, Integrable (f i k)) :
    Integrable (fun x => ∑ i,∑ k,f i k x) ∧ ∫ x,∑ i,∑ k,f i k x = ∑ i,∑ k,∫ x,f i k x := by
  have a := fun i => integrable_finset_sum univ fun k _ => h i k
  refine ⟨integrable_finset_sum _ fun i _ => a i,?_⟩
  rw [integral_finset_sum _ fun i _ => a i]
  exact sum_congr rfl fun i _ => integral_finset_sum _ fun k _ => h i k
lemma kin {f} (h : Sm f) (s : HasCompactSupport f) : Integrable (kinetic SS.mass f) ∧
    ∫ x,kinetic SS.mass f x = ∑ i,∑ k,∫ x,fderiv ℝ f x (ee i k)^2/(2*1) :=
  isum fun i k => (dn h s (ee i k)).i.div_const _
def nu (z:ℝ) : Space := !₂[0,0,z]
lemma ns (p:Space) : ‖p‖^2=∑ k,p k^2 := by simp [EuclideanSpace.norm_sq_eq]
lemma pot (x) : SS.potential x = ∑ i,((∑ j ∈ Iio i,1/‖x i-x j‖)-(16/‖x i-nu 1.74‖+13/‖x i-nu (-2.141)‖))+208/3.881 := by
  have : ‖nu 1.74-nu (-2.141)‖=3.881 := by
    rw [← sq_eq_sq₀ (norm_nonneg _) (by norm_num),ns]; simp [nu,Fin.sum_univ_three]; /-> ⊢ (1.74 + 2.141) ^ 2 = 3.881 ^ 2 -/ norm_num
  unfold nu at *
  --> this : ‖!₂[0, 0, 1.74] - !₂[0, 0, -2.141]‖ = 3.881
  --> ⊢ SS.potential x = ∑ i, (∑ j < i, 1 / ‖x i - x j‖ - (16 / ‖x i - !₂[0, 0, 1.74]‖ + 13 / ‖x i - !₂[0, 0, -2.141]‖)) + 208 / 3.881
  simp only [SS,Particles.confine,Particles.restrict,molecule,coulomb,nuclei,nuclearRepulsion,List.map,List.sum_cons,List.sum_nil,add_zero,this]
  --> ⊢ ∑ x_1, (∑ j < x_1, 1 / ‖x x_1 - x j‖ - (16 / ‖x x_1 - !₂[0, 0, 1.74]‖ + 13 / ‖x x_1 - !₂[0, 0, -2.141]‖)) + 16 * 13 / 3.881 = …
  norm_num
def ka := Real.pi/3.881
def w (t:ℝ) := (1+Real.cos (ka*t))/2
def w' (t:ℝ) := -Real.sin (ka*t)*ka/2
lemma wd (t) : HasDerivAt w (w' t) t := by
  exact ((((hasDerivAt_id' t).const_mul ka).cos.const_add 1).div_const 2).congr_deriv (by simp [w'])
lemma wb (t) : |w' t|≤0.405 := by
  have a : 0≤ka := by unfold ka; /-> ⊢ 0 ≤ Real.pi / 3.881 -/ positivity
  have b : ka≤0.81 := by unfold ka; rw [div_le_iff₀ (by norm_num)]; /-> ⊢ Real.pi ≤ 0.81 * 3.881 -/ linarith [Real.pi_lt_d4]
  rw [w',abs_le]; /-> ⊢ -0.405 ≤ -Real.sin (ka * t) * ka / 2 ∧ -Real.sin (ka * t) * ka / 2 ≤ 0.405 -/ constructor <;> nlinarith [Real.sin_le_one (ka*t),Real.neg_one_le_sin (ka*t)]
lemma wp (t) : 0≤w t := by unfold w; /-> ⊢ 0 ≤ (1 + Real.cos (ka * t)) / 2 -/ linarith [Real.neg_one_le_cos (ka*t)]
def rr (e:ℝ) (p:Space) := √(∑ k,p k^2+e)
lemma r0 (p) : rr 0 p=‖p‖ := by simp [rr,← ns]
def FF (e:ℝ) (p:Space) (k:Fin 3) := w (p 2)*p k/rr e p
def DF (e:ℝ) (p:Space) (k:Fin 3) := (if k=2 then 1 else 0)*w' (p 2)*p k/rr e p+w (p 2)/rr e p-w (p 2)*p k^2/rr e p^3
lemma Fs {e} (h:0<e) (i c k) : Sm fun x => FF e (x i-c) k := by
  unfold FF rr w
  --> ⊢ Sm fun x => (1 + Real.cos (ka * (x i - c).ofLp 2)) / 2 * (x i - c).ofLp k / √(∑ k, (x i - c).ofLp k ^ 2 + e)
  exact ContDiff.div (by fun_prop) (ContDiff.sqrt (by fun_prop) fun x => by positivity) fun x => by positivity
lemma Fd {e} (h:0<e) (i c k) (x:X) : HasDerivAt (fun t:ℝ => FF e ((x+t•ee i k) i-c) k) (DF e (x i-c) k) 0 := by
  have E (t:ℝ) (l) : ((x+t•ee i k) i-c) l=(x i-c) l+t*(if k=l then 1 else 0) := by
    simp [ee,@eq_comm _ l k]; /-> ⊢ ((x i).ofLp l + if k = l then t else 0) - c.ofLp l = (x i).ofLp l - c.ofLp l + if k = l then t else 0 -/ ring
  simp only [FF,rr,E]
  --> ⊢ HasDerivAt (fun t => w ((x i - c).ofLp 2 + t * if k = 2 then 1 else 0) * ((x i - c).ofLp k + t * if True then 1 else 0) / √(∑ x_1, ((x i - c).ofLp x_1 + t * if k = x_1 then 1 else 0) ^ 2 + e)) (DF e (x i - c) k) 0
  generalize x i-c=p
  --> p : Space
  --> ⊢ HasDerivAt (fun t => w (p.ofLp 2 + t * if k = 2 then 1 else 0) * (p.ofLp k + t * if True then 1 else 0) / √(∑ x, (p.ofLp x + t * if k = x then 1 else 0) ^ 2 + e)) (DF e p k) 0
  have a (l) := (hasDerivAt_mul_const (x:=(0:ℝ)) (if k=l then 1 else 0)).const_add (p l)
  --> a : ∀ (l : Fin 3), HasDerivAt (fun x => p.ofLp l + x * if k = l then 1 else 0) (if k = l then 1 else 0) 0
  have b := ((HasDerivAt.fun_sum (u:=univ) fun l _ => (a l).fun_pow 2).add_const e).sqrt (by positivity)
  --> b : HasDerivAt (fun y => √(∑ i, (p.ofLp i + y * if k = i then 1 else 0) ^ 2 + e)) ((∑ i, ↑2 * (p.ofLp i + 0 * if k = i then 1 else 0) ^ (2 - 1) * if k = i then 1 else 0) / (2 * √(∑ i, (p.ofLp i + 0 * if k = i then 1 else 0) ^ 2 + e))) 0
  refine ((((wd _).comp 0 (a 2)).fun_mul (a k)).fun_div b (by positivity)).congr_deriv ?_ |>.congr_of_eventuallyEq (.of_forall fun t => by simp)
  have : √(∑ k,p k^2+e)≠0 := by positivity
  simp [DF,rr]
  --> ⊢ (((if k = 2 then w' (p.ofLp 2) * p.ofLp k else 0) + w (p.ofLp 2)) * √(∑ x, p.ofLp x ^ 2 + e) - w (p.ofLp 2) * p.ofLp k * (2 * p.ofLp k / (2 * √(∑ x, p.ofLp x ^ 2 + e)))) / √(∑ x, p.ofLp x ^ 2 + e) ^ 2 = (if k = 2 then w' (p.ofLp 2) * p.ofLp k else 0) / √(∑ x, p.ofLp x ^ 2 + e) + w (p.ofLp 2) / √(∑ x, p.ofLp x ^ 2 + e) - w (p.ofLp 2) * p.ofLp k ^ 2 / √(∑ x, p.ofLp x ^ 2 + e) ^ 3
  split_ifs <;> field_simp <;> ring
lemma dv (p:Space) (h:‖p‖≠0) : 2*‖p‖⁻¹-1.215≤∑ k,DF 0 p k := by
  have n := ns p
  --> n : ‖p‖ ^ 2 = ∑ k, p.ofLp k ^ 2
  have e : ∑ k,DF 0 p k=(w' (p 2)*p 2+2*w (p 2))/‖p‖ := by
    simp [Fin.sum_univ_three,DF,r0] at n ⊢
    --> n : ‖p‖ ^ 2 = p.ofLp 0 ^ 2 + p.ofLp 1 ^ 2 + p.ofLp 2 ^ 2
    --> ⊢ w (p.ofLp 2) / ‖p‖ + w (p.ofLp 2) / ‖p‖ + (w' (p.ofLp 2) * p.ofLp 2 / ‖p‖ + w (p.ofLp 2) / ‖p‖) - (w (p.ofLp 2) * p.ofLp 0 ^ 2 / ‖p‖ ^ 3 + w (p.ofLp 2) * p.ofLp 1 ^ 2 / ‖p‖ ^ 3 + w (p.ofLp 2) * p.ofLp 2 ^ 2 / ‖p‖ ^ 3) = …
    field_simp
    --> ⊢ ‖p‖ ^ 2 * (w (p.ofLp 2) * (1 + 1) + (w' (p.ofLp 2) * p.ofLp 2 + w (p.ofLp 2))) - w (p.ofLp 2) * (p.ofLp 0 ^ 2 + p.ofLp 1 ^ 2 + p.ofLp 2 ^ 2) = ‖p‖ ^ 2 * (w' (p.ofLp 2) * p.ofLp 2 + w (p.ofLp 2) * 2)
    linear_combination w (p 2)*n
  have a : |p 2|≤‖p‖ := PiLp.norm_apply_le p 2
  have b := convex_univ.norm_image_sub_le_of_norm_hasDerivWithin_le (fun t _ => (wd t).hasDerivWithinAt) (fun t _ => wb t) (Set.mem_univ 0) (Set.mem_univ (p 2))
  --> b : ‖w (p.ofLp 2) - w 0‖ ≤ 0.405 * ‖p.ofLp 2 - 0‖
  simp only [show w 0=1 by simp [w],sub_zero,Real.norm_eq_abs,abs_le] at b
  --> b : -(0.405 * |p.ofLp 2|) ≤ w (p.ofLp 2) - 1 ∧ w (p.ofLp 2) - 1 ≤ 0.405 * |p.ofLp 2|
  have c := mul_le_mul (wb (p 2)) a (abs_nonneg _) (by norm_num)
  --> c : |w' (p.ofLp 2)| * |p.ofLp 2| ≤ 0.405 * ‖p‖
  rw [← abs_mul,abs_le] at c
  --> c : -(0.405 * ‖p‖) ≤ w' (p.ofLp 2) * p.ofLp 2 ∧ w' (p.ofLp 2) * p.ofLp 2 ≤ 0.405 * ‖p‖
  rw [e,le_div_iff₀ (by positivity)]
  --> ⊢ (2 * ‖p‖⁻¹ - 1.215) * ‖p‖ ≤ w' (p.ofLp 2) * p.ofLp 2 + 2 * w (p.ofLp 2)
  nlinarith [inv_mul_cancel₀ h,b.1,c.1]
def G (e:ℝ) (p:Space) (k) := 16*DF e (p-nu 1.74) k+13*DF e (p-nu (-2.141)) k-(16*FF e (p-nu 1.74) k+13*FF e (p-nu (-2.141)) k)^2
lemma rb {e} (h:0≤e) (p) : ‖p‖≤rr e p := by rw [← r0]; unfold rr; /-> ⊢ √(∑ k, p.ofLp k ^ 2 + 0) ≤ √(∑ k, p.ofLp k ^ 2 + e) -/ gcongr
lemma fb {e} (h:0≤e) (p:Space) : ∑ k,(16*FF e (p-nu 1.74) k+13*FF e (p-nu (-2.141)) k)^2≤256 := by
  let v (q:Space) := (w (q 2)/rr e q)•q
  have a (q) : ‖v q‖≤w (q 2) := by
    have r : 0≤rr e q := Real.sqrt_nonneg _
    rw [norm_smul_of_nonneg (div_nonneg (wp _) r),div_mul_eq_mul_div]
    --> ⊢ w (q.ofLp 2) * ‖q‖ / rr e q ≤ w (q.ofLp 2)
    exact div_le_of_le_mul₀ r (wp _) (mul_le_mul_of_nonneg_left (rb h q) (wp _))
  have b : w ((p-nu 1.74) 2)+w ((p-nu (-2.141)) 2)=1 := by
    have : ka*(p-nu (-2.141)) 2=ka*(p-nu 1.74) 2+Real.pi := by simp [nu,ka]; /-> ⊢ Real.pi / 3.881 * (p.ofLp 2 + 2.141) = Real.pi / 3.881 * (p.ofLp 2 - 1.74) + Real.pi -/ ring
    rw [w,w,this,Real.cos_add_pi]; /-> ⊢ (1 + Real.cos (ka * (p - nu 1.74).ofLp 2)) / 2 + (1 + -Real.cos (ka * (p - nu 1.74).ofLp 2)) / 2 = 1 -/ ring
  generalize p-nu 1.74=q at *
  --> q : Space;  b : w (q.ofLp 2) + w ((p - nu (-2.141)).ofLp 2) = 1
  --> ⊢ ∑ k, (16 * FF e q k + 13 * FF e (p - nu (-2.141)) k) ^ 2 ≤ 256
  generalize p-nu (-2.141)=r at *
  --> r : Space;  b : w (q.ofLp 2) + w (r.ofLp 2) = 1  ⊢ ∑ k, (16 * FF e q k + 13 * FF e r k) ^ 2 ≤ 256
  have c : ‖(16:ℝ)•v q+(13:ℝ)•v r‖≤16 := by
    refine (norm_add_le _ _).trans ?_
    --> ⊢ ‖16 • v q‖ + ‖13 • v r‖ ≤ 16
    rw [norm_smul (16:ℝ),norm_smul (13:ℝ)]; norm_num; /-> ⊢ 16 * ‖v q‖ + 13 * ‖v r‖ ≤ 16 -/ linarith [a q,a r,wp (r 2)]
  have d := pow_le_pow_left₀ (norm_nonneg _) c 2
  --> d : ‖16 • v q + 13 • v r‖ ^ 2 ≤ 16 ^ 2
  rw [ns] at d
  --> d : ∑ k, (16 • v q + 13 • v r).ofLp k ^ 2 ≤ 16 ^ 2
  norm_num [v,div_mul_eq_mul_div] at d
  --> d : ∑ x, (16 * (w (q.ofLp 2) * q.ofLp x / rr e q) + 13 * (w (r.ofLp 2) * r.ofLp x / rr e r)) ^ 2 ≤ 256
  exact d
lemma dl {e} (h:0<e) (p k) : -1≤DF e p k := by
  have r : 0<rr e p := by unfold rr; /-> ⊢ 0 < √(∑ k, p.ofLp k ^ 2 + e) -/ positivity
  have a : |p k/rr e p|≤1 := by
    rw [abs_div,abs_of_pos r,div_le_one r]; /-> ⊢ |p.ofLp k| ≤ rr e p -/ exact (PiLp.norm_apply_le p k).trans (rb h.le p)
  have c := mul_le_mul (wb (p 2)) a (abs_nonneg _) (by norm_num)
  --> c : |w' (p.ofLp 2)| * |p.ofLp k / rr e p| ≤ 0.405 * 1
  rw [← abs_mul,abs_le] at c
  --> c : -(0.405 * 1) ≤ w' (p.ofLp 2) * (p.ofLp k / rr e p) ∧ w' (p.ofLp 2) * (p.ofLp k / rr e p) ≤ 0.405 * 1
  have d := mul_le_mul_of_nonneg_left ((sq_le_one_iff_abs_le_one _).2 a) (div_nonneg (wp (p 2)) r.le)
  --> d : w (p.ofLp 2) / rr e p * (p.ofLp k / rr e p) ^ 2 ≤ w (p.ofLp 2) / rr e p * 1
  have c := c.1
  --> c : -(0.405 * 1) ≤ w' (p.ofLp 2) * (p.ofLp k / rr e p)
  unfold DF; /-> ⊢ -1 ≤ (if k = 2 then 1 else 0) * w' (p.ofLp 2) * p.ofLp k / rr e p + w (p.ofLp 2) / rr e p - w (p.ofLp 2) * p.ofLp k ^ 2 / rr e p ^ 3 -/ split_ifs <;> ring_nf at c d ⊢ <;> linarith
lemma fat {g:ℕ → X → ℝ} {l u:X → ℝ} {K:ℝ} (i:∀ n,Integrable (g n)) (p:∀ n x,0≤g n x) (b:∀ n,∫ x,g n x≤K) (iu:Integrable u)
    (t:∀ᵐ x, Tendsto (g · x) atTop (𝓝 (l x)) ∧ u x≤l x) : ∫ x,u x≤K := by
  rw [integral_eq_lintegral_pos_part_sub_lintegral_neg_part iu]
  --> ⊢ (∫⁻ (a : X), ENNReal.ofReal (u a)).toReal - (∫⁻ (a : X), ENNReal.ofReal (-u a)).toReal ≤ K
  refine (sub_le_self _ ENNReal.toReal_nonneg).trans (ENNReal.toReal_le_of_le_ofReal ((integral_nonneg (p 0)).trans (b 0)) ?_)
  --> ⊢ ∫⁻ (a : X), ENNReal.ofReal (u a) ≤ ENNReal.ofReal K
  refine le_trans (lintegral_mono_ae ?_) ((lintegral_liminf_le' (u:=atTop) fun n => (i n).aemeasurable.ennreal_ofReal).trans ?_)
  --> ⊢ ∀ᵐ (a : X), ENNReal.ofReal (u a) ≤ liminf (fun i => ENNReal.ofReal (g i a)) atTop
  · filter_upwards [t] with x h
    --> x : X;  h : Tendsto (fun x_1 => g x_1 x) atTop (𝓝 (l x)) ∧ u x ≤ l x
    --> ⊢ ENNReal.ofReal (u x) ≤ liminf (fun i => ENNReal.ofReal (g i x)) atTop
    rw [(ENNReal.tendsto_ofReal h.1).liminf_eq]; /-> ⊢ ENNReal.ofReal (u x) ≤ ENNReal.ofReal (l x) -/ exact ENNReal.ofReal_le_ofReal h.2
  --> ⊢ liminf (fun i => ∫⁻ (a : X), ENNReal.ofReal (g i a) ∂volume) atTop ≤ ENNReal.ofReal K
  · refine liminf_le_of_frequently_le' (.of_forall fun n => ?_)
    --> n : ℕ  ⊢ ∫⁻ (a : X), ENNReal.ofReal (g n a) ∂volume ≤ ENNReal.ofReal K
    rw [← ofReal_integral_eq_lintegral_ofReal (i n) (.of_forall (p n))]; /-> ⊢ ENNReal.ofReal (∫ (x : X), g n x ∂volume) ≤ ENNReal.ofReal K -/ exact ENNReal.ofReal_le_ofReal (b n)
lemma aen (i j:Fin 29) : ∀ᵐ x:X, j < i → x i≠x j := …  -- left out, as it's much like another proof
lemma low {f} (H:SS.IsState f) : -4135≤SS.energy f := by
  obtain ⟨h,s,al,o⟩ := H
  --> h : ContDiff ℝ (↑⊤) f;  s : HasCompactSupport f;  al : SS.Allowed f
  --> o : ∫ (x : Fin 29 → Space), f x ^ 2 = 1
  have n : Nice f := ⟨h.continuous,s⟩
  obtain ⟨ki,ke⟩ := kin h s
  --> ki : Integrable (kinetic SS.mass f) volume
  --> ke : ∫ (x : Fin 29 → Space), kinetic SS.mass f x = ∑ i, ∑ k, ∫ (x : X), (fderiv ℝ f x) (ee i k) ^ 2 / (2 * 1)
  unfold Particles.energy
  --> ⊢ -4135 ≤ ∫ (x : Fin 29 → Space), kinetic SS.mass f x + SS.potential x * f x ^ 2
  by_cases I : Integrable fun x => kinetic SS.mass f x+SS.potential x*f x^2
  swap; rw [integral_undef I]; /-> I : ¬Integrable (fun x => kinetic SS.mass f x + SS.potential x * f x ^ 2) volume  ⊢ -4135 ≤ 0 -/ norm_num
  --> I : Integrable (fun x => kinetic SS.mass f x + SS.potential x * f x ^ 2) volume
  have V := (integrable_add_iff_integrable_right' ki).1 I
  --> V : Integrable (fun x => SS.potential x * f x ^ 2) volume
  let e (m:ℕ) : ℝ := 1/(m+1)
  have ep (m) : 0<e m := by positivity
  have A (m i k) : Integrable (fun x:X => G (e m) (x i) k*f x^2/2) ∧ ∫ x:X,G (e m) (x i) k*f x^2/2≤∫ x,fderiv ℝ f x (ee i k)^2/(2*1) := by
    have S : Sm fun x => 16*FF (e m) (x i-nu 1.74) k+13*FF (e m) (x i-nu (-2.141)) k := (contDiff_const.mul (Fs (ep m) _ _ _)).add (contDiff_const.mul (Fs (ep m) _ _ _))
    have D (x) := ld S (x:=x) (v:=ee i k) (((Fd (ep m) i _ k x).const_mul 16).add ((Fd (ep m) i _ k x).const_mul 13))
    --> D : ∀ (x : X), (fderiv ℝ (fun x => 16 * FF (e m) (x i - nu 1.74) k + 13 * FF (e m) (x i - nu (-2.141)) k) x) (ee i k) = 16 * DF (e m) (x i - nu 1.74) k + 13 * DF (e m) (x i - nu (-2.141)) k
    have a := ibp h s S (ee i k)
    --> a : ∫ (x : X), ((fderiv ℝ (fun x => 16 * FF (e m) (x i - nu 1.74) k + 13 * FF (e m) (x i - nu (-2.141)) k) x) (ee i k) - (16 * FF (e m) (x i - nu 1.74) k + 13 * FF (e m) (x i - nu (-2.141)) k) ^ 2) * f x ^ 2 ≤ ∫ (x : X), (fderiv ℝ f x) (ee i k) ^ 2
    have b := n.q ((dc S (ee i k)).sub (S.continuous.pow 2))
    --> b : Integrable (fun x => ((fun x => (fderiv ℝ (fun x => 16 * FF (e m) (x i - nu 1.74) k + 13 * FF (e m) (x i - nu (-2.141)) k) x) (ee i k)) - (fun x => 16 * FF (e m) (x i - nu 1.74) k + 13 * FF (e m) (x i - nu (-2.141)) k) ^ 2) x * f x ^ 2) volume
    simp only [D] at a b
    --> a : ∫ (x : X), (16 * DF (e m) (x i - nu 1.74) k + 13 * DF (e m) (x i - nu (-2.141)) k - …) * f x ^ 2 ≤ …
    --> b : Integrable (fun x => ((fun x => 16 * DF (e m) (x i - nu 1.74) k + 13 * DF (e m) (x i - nu (-2.141)) k) - …) x * f x ^ 2) volume
    refine ⟨b.div_const 2,?_⟩
    --> ⊢ ∫ (x : X), G (e m) (x i) k * f x ^ 2 / 2 ≤ ∫ (x : Fin 29 → Space), (fderiv ℝ f x) (ee i k) ^ 2 / (2 * 1)
    rw [integral_div,integral_div,mul_one]; /-> ⊢ (∫ (a : X), G (e m) (a i) k * f a ^ 2) / 2 ≤ (∫ (a : Fin 29 → Space), (fderiv ℝ f a) (ee i k) ^ 2) / 2 -/ exact div_le_div_of_nonneg_right a (by norm_num)
  have B (m) := isum fun i k => (A m i k).1
  --> B : ∀ (m : ℕ), Integrable (fun x => ∑ i, ∑ k, G (e m) (x i) k * f x ^ 2 / 2) volume ∧ ∫ (x : X), ∑ i, ∑ k, G (e m) (x i) k * f x ^ 2 / 2 = ∑ i, ∑ k, ∫ (x : X), G (e m) (x i) k * f x ^ 2 / 2
  have C := fat (g:=fun m x => (∑ i,∑ k,G (e m) (x i) k*f x^2/2)+9135*f x^2) (l:=fun x => (∑ i,∑ k,G 0 (x i) k*f x^2/2)+9135*f x^2) (u:=fun x => 5000*f x^2-SS.potential x*f x^2) (K:=(∫ x,kinetic SS.mass f x)+9135) (fun m => (B m).1.add (n.i.const_mul _)) ?_ ?_ ((n.i.const_mul _).sub V) ?_
  --> C : ∫ (x : X), 5000 * f x ^ 2 - SS.potential x * f x ^ 2 ≤ (∫ (x : Fin 29 → Space), kinetic SS.mass f x) + 9135
  · rw [integral_sub (n.i.const_mul _) V,integral_const_mul,o] at C
    --> C : 5000 * 1 - ∫ (a : X), SS.potential a * f a ^ 2 ≤ (∫ (x : Fin 29 → Space), kinetic SS.mass f x) + 9135
    rw [integral_add ki V]; /-> ⊢ -4135 ≤ (∫ (a : Fin 29 → Space), kinetic SS.mass f a) + ∫ (a : Fin 29 → Space), SS.potential a * f a ^ 2 -/ linarith
  --> ⊢ ∀ (n : ℕ) (x : X), 0 ≤ ∑ i, ∑ k, G (e n) (x i) k * f x ^ 2 / 2 + 9135 * f x ^ 2
  · intro m x
    --> m : ℕ;  x : X  ⊢ 0 ≤ ∑ i, ∑ k, G (e m) (x i) k * f x ^ 2 / 2 + 9135 * f x ^ 2
    have a (p) : -400≤∑ k,G (e m) p k := by
      have b := fb (ep m).le p
      --> b : ∑ k, (16 * FF (e m) (p - nu 1.74) k + 13 * FF (e m) (p - nu (-2.141)) k) ^ 2 ≤ 256
      have c (q) := sum_le_sum (s:=univ) fun k _ => dl (ep m) q k
      --> c : ∀ (q : Space), ∑ i, -1 ≤ ∑ i, DF (e m) q i
      norm_num at c
      --> c : ∀ (q : Space), -3 ≤ ∑ i, DF (e m) q i
      simp only [G,sum_sub_distrib,sum_add_distrib,← mul_sum]
      --> ⊢ -400 ≤ 16 * ∑ i, DF (e m) (p - nu 1.74) i + 13 * ∑ i, DF (e m) (p - nu (-2.141)) i - ∑ x, (16 * FF (e m) (p - nu 1.74) x + 13 * FF (e m) (p - nu (-2.141)) x) ^ 2
      linarith [c (p-nu 1.74),c (p-nu (-2.141))]
    have b := sum_le_sum (s:=univ) fun i _ => a (x i)
    --> b : ∑ i, -400 ≤ ∑ i, ∑ k, G (e m) (x i) k
    norm_num at b
    --> b : -11600 ≤ ∑ i, ∑ k, G (e m) (x i) k
    simp only [← sum_div,← sum_mul]; /-> ⊢ 0 ≤ (∑ i, ∑ i_1, G (e m) (x i) i_1) * f x ^ 2 / 2 + 9135 * f x ^ 2 -/ nlinarith [sq_nonneg (f x)]
  --> ⊢ ∀ (n : ℕ), ∫ (x : X), ∑ i, ∑ k, G (e n) (x i) k * f x ^ 2 / 2 + 9135 * f x ^ 2 ≤ (∫ (x : Fin 29 → Space), kinetic SS.mass f x) + 9135
  · intro m
    --> m : ℕ  ⊢ ∫ (x : X), ∑ i, ∑ k, G (e m) (x i) k * f x ^ 2 / 2 + 9135 * f x ^ 2 ≤ …
    rw [integral_add (B m).1 (n.i.const_mul _),(B m).2,integral_const_mul,o,ke]
    --> ⊢ (∑ i, ∑ k, ∫ (x : X), G (e m) (x i) k * f x ^ 2 / 2) + 9135 * 1 ≤ (∑ i, ∑ k, ∫ (x : X), (fderiv ℝ f x) (ee i k) ^ 2 / (2 * 1)) + 9135
    exact add_le_add (sum_le_sum fun i _ => sum_le_sum fun k _ => (A m i k).2) (by simp)
  --> ⊢ ∀ᵐ (x : X), Tendsto (fun x_1 => ∑ i, ∑ k, G (e x_1) (x i) k * f x ^ 2 / 2 + 9135 * f x ^ 2) atTop (𝓝 (∑ i, ∑ k, G 0 (x i) k * f x ^ 2 / 2 + 9135 * f x ^ 2)) ∧ 5000 * f x ^ 2 - SS.potential x * f x ^ 2 ≤ ∑ i, ∑ k, G 0 (x i) k * f x ^ 2 / 2 + 9135 * f x ^ 2
  have N (c:Space) : ∀ᵐ x:X,∀ i,‖x i-c‖≠0 := ae_all_iff.2 fun i => by
    --> c : Space;  i : Fin 29  ⊢ ∀ᵐ (a : X), ‖a i - c‖ ≠ 0
    simp only [norm_ne_zero_iff,sub_ne_zero]; /-> ⊢ ∀ᵐ (a : X), a i ≠ c -/ exact Measure.ae_eval_ne (fun _:Fin 29 => (volume:Measure Space)) i c
  filter_upwards [N (nu 1.74),N (nu (-2.141)),ae_all_iff.2 fun i => ae_all_iff.2 (aen i)] with x a b c
  --> x : X;  a : ∀ (i : Fin 29), ‖x i - nu 1.74‖ ≠ 0;  b : ∀ (i : Fin 29), ‖x i - nu (-2.141)‖ ≠ 0
  --> c : ∀ (i i_1 : Fin 29), i_1 < i → x i ≠ x i_1
  constructor
  --> ⊢ Tendsto (fun x_1 => ∑ i, ∑ k, G (e x_1) (x i) k * f x ^ 2 / 2 + 9135 * f x ^ 2) atTop (𝓝 (∑ i, ∑ k, G 0 (x i) k * f x ^ 2 / 2 + 9135 * f x ^ 2))
  · refine (tendsto_finset_sum _ fun i _ => tendsto_finset_sum _ fun k _ => (Tendsto.mul_const _ ?_).div_const _).add_const _
    --> i : Fin 29;  x✝¹ : i ∈ univ;  k : Fin 3;  x✝ : k ∈ univ
    --> ⊢ Tendsto (fun x_1 => G (e x_1) (x i) k) atTop (𝓝 (G 0 (x i) k))
    have u (p) : Continuous fun e => rr e p := by unfold rr; /-> ⊢ Continuous fun e => √(∑ k, p.ofLp k ^ 2 + e) -/ fun_prop
    have : ContinuousAt (fun e => G e (x i) k) 0 := by
      unfold G DF FF
      fun_prop (disch := simp only [r0]; first | exact a i | exact b i | exact pow_ne_zero _ (a i) | exact pow_ne_zero _ (b i))
    exact this.tendsto.comp tendsto_one_div_add_atTop_nhds_zero_nat
  --> ⊢ 5000 * f x ^ 2 - SS.potential x * f x ^ 2 ≤ ∑ i, ∑ k, G 0 (x i) k * f x ^ 2 / 2 + 9135 * f x ^ 2
  by_cases z:f x=0
  --> z : f x = 0
  · simp [z]
  --> z : ¬f x = 0
  have R (i) : ‖x i‖≤5.8 := by
    have r : _<(1:ℝ) := al.2 x z i
    --> r : ((x i).ofLp 0 / 2.6) ^ 2 + ((x i).ofLp 1 / 2.1) ^ 2 + ((x i).ofLp 2 / 5.8) ^ 2 < 1
    apply le_of_sq_le_sq _ (by norm_num)
    --> ⊢ ‖x i‖ ^ 2 ≤ 5.8 ^ 2
    rw [ns,Fin.sum_univ_three]; norm_num [div_pow] at r ⊢; /-> r : (x i).ofLp 0 ^ 2 / (169 / 25) + (x i).ofLp 1 ^ 2 / (441 / 100) + (x i).ofLp 2 ^ 2 / (841 / 25) < 1  ⊢ (x i).ofLp 0 ^ 2 + (x i).ofLp 1 ^ 2 + (x i).ofLp 2 ^ 2 ≤ 841 / 25 -/ nlinarith [sq_nonneg (x i 0),sq_nonneg (x i 1)]
  have P (i:Fin 29) : (i.val:ℝ)/(58/5)-145.6175≤(∑ k,G 0 (x i) k)/2+((∑ j∈Iio i,1/‖x i-x j‖)-(16/‖x i-nu 1.74‖+13/‖x i-nu (-2.141)‖)) := by
    have r : ∑ j∈Iio i,(1/(58/5):ℝ)≤∑ j∈Iio i,1/‖x i-x j‖ := sum_le_sum fun j hj => one_div_le_one_div_of_le (norm_pos_iff.2 (sub_ne_zero.2 (c i j (mem_Iio.1 hj)))) (by linarith [R i,R j,norm_sub_le (x i) (x j)])
    rw [sum_const,Fin.card_Iio,nsmul_eq_mul] at r
    --> r : ↑↑i * (1 / (58 / 5)) ≤ ∑ j < i, 1 / ‖x i - x j‖
    simp only [G,sum_sub_distrib,sum_add_distrib,← mul_sum,div_eq_mul_inv (16:ℝ),div_eq_mul_inv (13:ℝ)]
    --> ⊢ ↑↑i / (58 / 5) - 145.6175 ≤ (16 * ∑ i_1, DF 0 (x i - nu 1.74) i_1 + 13 * ∑ i_1, DF 0 (x i - nu (-2.141)) i_1 - ∑ x_1, (16 * FF 0 (x i - nu 1.74) x_1 + 13 * FF 0 (x i - nu (-2.141)) x_1) ^ 2) / 2 + (∑ j < i, 1 / ‖x i - x j‖ - (16 * ‖x i - nu 1.74‖⁻¹ + 13 * ‖x i - nu (-2.141)‖⁻¹))
    linarith [dv _ (a i),dv _ (b i),fb le_rfl (x i)]
  have Q := sum_le_sum (s:=univ) fun i _ => P i
  --> Q : ∑ i, (↑↑i / (58 / 5) - 145.6175) ≤ ∑ i, ((∑ k, G 0 (x i) k) / 2 + (∑ j < i, 1 / ‖x i - x j‖ - (16 / ‖x i - nu 1.74‖ + 13 / ‖x i - nu (-2.141)‖)))
  have E : -4188≤∑ i:Fin 29,((i.val:ℝ)/(58/5)-145.6175) := by
    rw [Fin.sum_univ_eq_sum_range (fun i => (i:ℝ)/(58/5)-145.6175)]; /-> ⊢ -4188 ≤ ∑ i ∈ range 29, (↑i / (58 / 5) - 145.6175) -/ norm_num [sum_range_succ]
  rw [sum_add_distrib,← sum_div] at Q
  --> Q : ∑ i, (↑↑i / (58 / 5) - 145.6175) ≤ (∑ i, ∑ k, G 0 (x i) k) / 2 + ∑ x_1, (∑ j < x_1, 1 / ‖x x_1 - x j‖ - (16 / ‖x x_1 - nu 1.74‖ + 13 / ‖x x_1 - nu (-2.141)‖))
  have W : -4135≤(∑ i,∑ k,G 0 (x i) k)/2+SS.potential x := by rw [pot]; /-> ⊢ -4135 ≤ (∑ i, ∑ k, G 0 (x i) k) / 2 + (∑ i, (∑ j < i, 1 / ‖x i - x j‖ - (16 / ‖x i - nu 1.74‖ + 13 / ‖x i - nu (-2.141)‖)) + 208 / 3.881) -/ linarith
  simp only [← sum_div,← sum_mul]; /-> ⊢ 5000 * f x ^ 2 - SS.potential x * f x ^ 2 ≤ (∑ i, ∑ i_1, G 0 (x i) i_1) * f x ^ 2 / 2 + 9135 * f x ^ 2 -/ nlinarith only [W,sq_nonneg (f x)]

def g (n:ℕ) (t:ℝ) := (1-4*t^2)⁻¹^n*expNegInvGlue (1-4*t^2)
lemma gd (n t) : HasDerivAt (g n) (-8*t*(g (n+2) t-n*g (n+1) t)) t := by
  have := (expNegInvGlue.hasDerivAt_polynomial_eval_inv_mul (.X^n) _).comp t (((hasDerivAt_pow 2 t).const_mul 4).const_sub 1)
  --> this : HasDerivAt ((fun x => Polynomial.eval x⁻¹ (Polynomial.X ^ n) * expNegInvGlue x) ∘ fun x => 1 - 4 * x ^ 2) (Polynomial.eval (1 - 4 * t ^ 2)⁻¹ (Polynomial.X ^ 2 * (Polynomial.X ^ n - Polynomial.derivative (Polynomial.X ^ n))) * expNegInvGlue (1 - 4 * t ^ 2) * -(4 * (↑2 * t ^ (2 - 1)))) t
  refine (this.congr_deriv ?_).congr_of_eventuallyEq (.of_forall fun t => by simp [g])
  --> ⊢ Polynomial.eval (1 - 4 * t ^ 2)⁻¹ (Polynomial.X ^ 2 * (Polynomial.X ^ n - Polynomial.derivative (Polynomial.X ^ n))) * expNegInvGlue (1 - 4 * t ^ 2) * -(4 * (↑2 * t ^ (2 - 1))) = -8 * t * (g (n + 2) t - ↑n * g (n + 1) t)
  unfold g; generalize (1-4*t^2)⁻¹=u
  --> u : ℝ
  --> ⊢ Polynomial.eval u … * expNegInvGlue (1 - 4 * t ^ 2) * -(4 * (↑2 * t ^ (2 - 1))) = -8 * t * (u ^ (n + 2) * expNegInvGlue (1 - 4 * t ^ 2) - ↑n * (u ^ (n + 1) * expNegInvGlue (1 - 4 * t ^ 2)))
  rw [Polynomial.derivative_X_pow]
  --> ⊢ Polynomial.eval u (Polynomial.X ^ 2 * (Polynomial.X ^ n - Polynomial.C ↑n * Polynomial.X ^ (n - 1))) * expNegInvGlue (1 - 4 * t ^ 2) * -(4 * (↑2 * t ^ (2 - 1))) = …
  cases n <;> simp <;> ring
@[fun_prop] lemma gc (n) : Continuous (g n) := continuous_iff_continuousAt.2 fun t => (gd n t).continuousAt
lemma gz {t:ℝ} (h:1/2 < |t|) (n) : g n t=0 := by
  rw [g,expNegInvGlue.zero_of_nonpos (by nlinarith [sq_abs t]),mul_zero]
lemma gi {f:ℝ → ℝ} (c:Continuous f) (h:∀ t,1/2 < |t| → f t=0) : Integrable f :=
  c.integrable_of_hasCompactSupport (.intro (isCompact_closedBall 0 (1/2)) fun t a => h t (by simpa using a))
def J := ∫ t,g 0 t^2
lemma ji : Integrable fun t => g 0 t^2 := gi (by fun_prop) fun t h => by simp [gz h]
lemma jp : 0<J := integral_pos_of_integrable_nonneg_nonzero (x:=0) (by fun_prop) ji (fun _ => sq_nonneg _) (by simp [g])
lemma one : ∫ t,(-8*t*g 2 t)^2≤38/3*J := by
  have d (t) := (((hasDerivAt_id' t).const_mul 4).fun_mul (gd 0 t)).fun_mul (((gd 2 t).fun_add (gd 1 t)).fun_add ((gd 0 t).const_mul (9/8)))
  --> d : ∀ (t : ℝ), HasDerivAt (fun i => 4 * i * g 0 i * (g 2 i + g 1 i + 9 / 8 * g 0 i)) ((4 * 1 * g 0 t + 4 * t * (-8 * t * (g (0 + 2) t - ↑0 * g (0 + 1) t))) * (g 2 t + g 1 t + 9 / 8 * g 0 t) + 4 * t * g 0 t * (-8 * t * (g (2 + 2) t - ↑2 * g (2 + 1) t) + -8 * t * (g (1 + 2) t - ↑1 * g (1 + 1) t) + 9 / 8 * (-8 * t * (g (0 + 2) t - ↑0 * g (0 + 1) t)))) t
  have K {F D:ℝ → ℝ} (d:∀ t,HasDerivAt F (D t) t) (a:Integrable D) (b:Integrable F) (c:∀ t,(-8*t*g 2 t)^2≤38/3*g 0 t^2-D t) : ∫ t,(-8*t*g 2 t)^2≤38/3*J := by
    refine (integral_mono_of_nonneg (.of_forall fun _ => sq_nonneg _) ((ji.const_mul _).sub a) (.of_forall c)).trans ?_
    --> ⊢ ∫ (a : ℝ), ((fun x => 38 / 3 * g 0 x ^ 2) - D) a ≤ 38 / 3 * J
    rw [integral_sub' (ji.const_mul _) a,integral_eq_zero_of_hasDerivAt_of_integrable d a b,integral_const_mul,sub_zero,J]
  refine K d (gi (by fun_prop) fun t h => by simp [gz h]) (gi (by fun_prop) fun t h => by simp [gz h]) fun t => ?_
  --> t : ℝ
  --> ⊢ (-8 * t * g 2 t) ^ 2 ≤ 38 / 3 * g 0 t ^ 2 - ((4 * 1 * g 0 t + 4 * t * (-8 * t * (g (0 + 2) t - ↑0 * g (0 + 1) t))) * (g 2 t + g 1 t + 9 / 8 * g 0 t) + 4 * t * g 0 t * (-8 * t * (g (2 + 2) t - ↑2 * g (2 + 1) t) + -8 * t * (g (1 + 2) t - ↑1 * g (1 + 1) t) + 9 / 8 * (-8 * t * (g (0 + 2) t - ↑0 * g (0 + 1) t))))
  by_cases z:1-4*t^2=0
  --> z : 1 - 4 * t ^ 2 = 0
  · simp [g,z]
  --> z : ¬1 - 4 * t ^ 2 = 0
  have e := inv_mul_cancel₀ z
  --> e : (1 - 4 * t ^ 2)⁻¹ * (1 - 4 * t ^ 2) = 1
  unfold g
  generalize (1-4*t^2)⁻¹=u at *
  --> u : ℝ;  e : u * (1 - 4 * t ^ 2) = 1  ⊢ (long)
  generalize expNegInvGlue _=v
  --> v : ℝ
  --> ⊢ (-8 * t * (u ^ 2 * v)) ^ 2 ≤ 38 / 3 * (u ^ 0 * v) ^ 2 - ((4 * 1 * (u ^ 0 * v) + 4 * t * (-8 * t * (u ^ (0 + 2) * v - ↑0 * (u ^ (0 + 1) * v)))) * (u ^ 2 * v + u ^ 1 * v + 9 / 8 * (u ^ 0 * v)) + 4 * t * (u ^ 0 * v) * (-8 * t * (u ^ (2 + 2) * v - ↑2 * (u ^ (2 + 1) * v)) + -8 * t * (u ^ (1 + 2) * v - ↑1 * (u ^ (1 + 1) * v)) + 9 / 8 * (-8 * t * (u ^ (0 + 2) * v - ↑0 * (u ^ (0 + 1) * v)))))
  push_cast
  --> ⊢ (-8 * t * (u ^ 2 * v)) ^ 2 ≤ 38 / 3 * (u ^ 0 * v) ^ 2 - ((4 * 1 * (u ^ 0 * v) + 4 * t * (-8 * t * (u ^ 2 * v - 0 * (u ^ 1 * v)))) * … + 4 * t * (u ^ 0 * v) * (-8 * t * (u ^ 4 * v - 2 * (u ^ 3 * v)) + -8 * t * (u ^ 3 * v - 1 * (u ^ 2 * v)) + 9 / 8 * (-8 * t * (u ^ 2 * v - 0 * (u ^ 1 * v)))))
  linear_combination 6*sq_nonneg (v*(u-7/6))+10*u*v^2*e
def Ph (c x:X) := ∏ p:Fin 29×Fin 3,g 0 (x p.1 p.2-c p.1 p.2)
def Bx (c:X) : Set X := {x | ∀ i k,|x i k-c i k|≤1/2}
lemma ps (c) : Sm (Ph c) := contDiff_prod fun p _ => by
  --> ⊢ ContDiff ℝ ↑⊤ fun y => g 0 ((y p.1).ofLp p.2 - (c p.1).ofLp p.2)
  simp only [g,pow_zero,one_mul]; /-> ⊢ ContDiff ℝ ↑⊤ fun y => expNegInvGlue (1 - 4 * ((y p.1).ofLp p.2 - (c p.1).ofLp p.2) ^ 2) -/ exact expNegInvGlue.contDiff.comp (by fun_prop)
lemma pt (c) : tsupport (Ph c)⊆Bx c := by
  apply closure_minimal
  --> ⊢ Function.support (Ph c) ⊆ Bx c
  · intro x h i k; by_contra n
    --> x : X;  h : x ∈ Function.support (Ph c);  i : Fin 29;  k : Fin 3
    --> n : ¬|(x i).ofLp k - (c i).ofLp k| ≤ 1 / 2  ⊢ False
    exact h (prod_eq_zero (mem_univ (i,k)) (gz (not_le.1 n) 0))
  --> ⊢ IsClosed (Bx c)
  · simp only [Bx,Set.setOf_forall]
    --> ⊢ IsClosed (⋂ i, ⋂ i_1, {x | |(x i).ofLp i_1 - (c i).ofLp i_1| ≤ 1 / 2})
    exact isClosed_iInter fun i => isClosed_iInter fun k => isClosed_le (by fun_prop) (by fun_prop)
lemma pn (c) : Nice (Ph c) := by
  refine ⟨(ps c).continuous,(isCompact_closedBall c 1).of_isClosed_subset (isClosed_tsupport _) fun x h => ?_⟩
  --> x : X;  h : x ∈ tsupport (Ph c)  ⊢ x ∈ Metric.closedBall c 1
  refine (dist_pi_le_iff zero_le_one).2 fun i => ?_
  --> i : Fin 29  ⊢ dist (x i) (c i) ≤ 1
  have a (k) := pow_le_pow_left₀ (abs_nonneg _) (pt c h i k) 2
  --> a : ∀ (k : Fin 3), |(x i).ofLp k - (c i).ofLp k| ^ 2 ≤ (1 / 2) ^ 2
  simp only [sq_abs] at a
  --> a : ∀ (k : Fin 3), ((x i).ofLp k - (c i).ofLp k) ^ 2 ≤ (1 / 2) ^ 2
  apply le_of_sq_le_sq _ zero_le_one
  --> ⊢ dist (x i) (c i) ^ 2 ≤ 1 ^ 2
  simp only [dist_eq_norm,ns,Fin.sum_univ_three,PiLp.sub_apply]; /-> ⊢ ((x i).ofLp 0 - (c i).ofLp 0) ^ 2 + ((x i).ofLp 1 - (c i).ofLp 1) ^ 2 + ((x i).ofLp 2 - (c i).ofLp 2) ^ 2 ≤ 1 ^ 2 -/ linarith [a 0,a 1,a 2]
lemma fub (f:Fin 29×Fin 3 → ℝ → ℝ) (c:X) : ∫ x:X,(∏ p,f p (x p.1 p.2-c p.1 p.2))^2=∏ p,∫ t,f p t^2 := by
  simp only [← prod_pow,Fintype.prod_prod_type]
  --> ⊢ ∫ (x : X), ∏ x_1, ∏ x_2, f (x_1, x_2) ((x x_1).ofLp x_2 - (c x_1).ofLp x_2) ^ 2 = ∏ x, ∏ y, ∫ (t : ℝ), f (x, y) t ^ 2
  rw [integral_fintype_prod_volume_eq_prod (fun i (y:Space) => ∏ k,f (i,k) (y k-c i k)^2)]
  --> ⊢ ∏ i, ∫ (x : Space), ∏ k, f (i, k) (x.ofLp k - (c i).ofLp k) ^ 2 = ∏ x, ∏ y, ∫ (t : ℝ), f (x, y) t ^ 2
  refine prod_congr rfl fun i _ => ?_
  --> i : Fin 29;  x✝ : i ∈ univ
  --> ⊢ ∫ (x : Space), ∏ k, f (i, k) (x.ofLp k - (c i).ofLp k) ^ 2 = ∏ y, ∫ (t : ℝ), f (i, y) t ^ 2
  rw [← (PiLp.volume_preserving_toLp (Fin 3)).integral_comp (MeasurableEquiv.toLp 2 _).measurableEmbedding]
  --> ⊢ ∫ (x : Fin 3 → ℝ), ∏ k, f (i, k) ((WithLp.toLp 2 x).ofLp k - (c i).ofLp k) ^ 2 ∂volume = ∏ y, ∫ (t : ℝ), f (i, y) t ^ 2
  exact (integral_fintype_prod_volume_eq_prod (fun k t => f (i,k) (t-c i k)^2)).trans (prod_congr rfl fun k _ => integral_sub_right_eq_self (fun t => f (i,k) t^2) _)
lemma p2 (c) : ∫ x,Ph c x^2=J^87 := (fub (fun _ => g 0) c).trans (by simp [J])
lemma pk (c i k) : ∫ x,fderiv ℝ (Ph c) x (ee i k)^2≤38/3*J^87 := by
  let f (p:Fin 29×Fin 3) (t:ℝ) := if p=(i,k) then -8*t*g 2 t else g 0 t
  have e (x) : fderiv ℝ (Ph c) x (ee i k)=∏ p,f p (x p.1 p.2-c p.1 p.2) := by
    have E (p:Fin 29×Fin 3) : ee i k p.1 p.2=if p=(i,k) then 1 else 0 := by
      by_cases h:p.1=i <;> simp [ee,h,Prod.ext_iff]
    have d := HasDerivAt.fun_finsetProd (u:=univ) fun (p:Fin 29×Fin 3) _ => (gd 0 _).comp (0:ℝ) (((hasDerivAt_mul_const (ee i k p.1 p.2)).const_add (x p.1 p.2)).sub_const (c p.1 p.2))
    refine (ld (ps c) (x:=x) (v:=ee i k) d).trans ?_
    rw [sum_eq_single (i,k) (fun p _ h => by simp [E,h]) (by simp),← prod_erase_mul univ _ (mem_univ (i,k)),smul_eq_mul]
    exact congrArg₂ _ (prod_congr rfl fun p h => by simp [f,ne_of_mem_erase h]) (by simp [f,ee])
  simp only [e]
  --> ⊢ ∫ (x : X), (∏ x_1, f x_1 ((x x_1.1).ofLp x_1.2 - (c x_1.1).ofLp x_1.2)) ^ 2 ≤ 38 / 3 * J ^ 87
  rw [fub,← prod_erase_mul univ _ (mem_univ (i,k)),prod_congr rfl (g:=fun _ => J) (fun p h => by simp [f,J,ne_of_mem_erase h]),prod_const,show (univ.erase (i,k)).card=86 by simp]
  --> ⊢ J ^ 86 * ∫ (t : ℝ), f (i, k) t ^ 2 ≤ 38 / 3 * J ^ 87
  simp only [f,if_true]
  --> ⊢ J ^ 86 * ∫ (t : ℝ), (-8 * t * g 2 t) ^ 2 ≤ 38 / 3 * J ^ 87
  exact (mul_le_mul_of_nonneg_left one (pow_pos jp 86).le).trans_eq (by ring)
def cq (i:Fin 29) (k:Fin 3) : ℚ := ci i k/1000
def cc : X := fun i => WithLp.toLp 2 fun k => (cq i k:ℝ)
lemma q1 : ∀ i j,i≠j → (∃ k,1 < |cq i k-cq j k|) ∧ 0<dd i j ∧ ((dd i j:ℚ)/1000)^2≤∑ k,(max (|cq i k-cq j k|-1) 0)^2 := by decide +kernel
lemma q2 : ∀ i,((|cq i 0|+1/2)/2.6)^2+((|cq i 1|+1/2)/2.1)^2+((|cq i 2|+1/2)/5.8)^2<1 := by decide +kernel
lemma q3 : ∑ i,((∑ j∈Iio i,1/((dd i j:ℚ)/1000))-(16/((da i:ℚ)/1000)+13/((db i:ℚ)/1000)))+208/3.881≤UU-551 := by decide +kernel
lemma near {x} (h:x∈Bx cc) (i k) (z:ℝ) : |x i k-z|≤|(cq i k:ℝ)-z|+1/2 := by
  have : |x i k-cq i k|≤1/2 := h i k
  linarith [abs_sub_le (x i k) (cq i k) z]
lemma reg {x} (h:x∈Bx cc) (i) : x i∈region := by
  have a := (Rat.cast_lt (K:=ℝ)).2 (q2 i)
  --> a : ↑(((|cq i 0| + 1 / 2) / 2.6) ^ 2 + ((|cq i 1| + 1 / 2) / 2.1) ^ 2 + ((|cq i 2| + 1 / 2) / 5.8) ^ 2) < ↑1
  push_cast at a
  --> a : ((|↑(cq i 0)| + 1 / 2) / 2.6) ^ 2 + ((|↑(cq i 1)| + 1 / 2) / 2.1) ^ 2 + ((|↑(cq i 2)| + 1 / 2) / 5.8) ^ 2 < 1
  have b (k) := pow_le_pow_left₀ (abs_nonneg _) (near h i k 0) 2
  --> b : ∀ (k : Fin 3), |(x i).ofLp k - 0| ^ 2 ≤ (|↑(cq i k) - 0| + 1 / 2) ^ 2
  simp only [sub_zero,sq_abs] at b
  --> b : ∀ (k : Fin 3), (x i).ofLp k ^ 2 ≤ (|↑(cq i k)| + 1 / 2) ^ 2
  show _<(1:ℝ)
  --> ⊢ ((x i).ofLp 0 / 2.6) ^ 2 + ((x i).ofLp 1 / 2.1) ^ 2 + ((x i).ofLp 2 / 5.8) ^ 2 < 1
  norm_num [div_pow] at a ⊢
  --> a : (|↑(cq i 0)| + 1 / 2) ^ 2 / (169 / 25) + (|↑(cq i 1)| + 1 / 2) ^ 2 / (441 / 100) + (|↑(cq i 2)| + 1 / 2) ^ 2 / (841 / 25) < 1
  --> ⊢ (x i).ofLp 0 ^ 2 / (169 / 25) + (x i).ofLp 1 ^ 2 / (441 / 100) + (x i).ofLp 2 ^ 2 / (841 / 25) < 1
  nlinarith [b 0,b 1,b 2]
lemma pu {x} (h:x∈Bx cc) (a:∀ i,x i≠nu 1.74) (b:∀ i,x i≠nu (-2.141)) : SS.potential x≤UU-551 := by
  have q := (Rat.cast_le (K:=ℝ)).2 q3
  --> q : ↑(∑ i, (∑ j < i, 1 / (↑(dd i j) / 1000) - (16 / (↑(da i) / 1000) + 13 / (↑(db i) / 1000))) + 208 / 3.881) ≤ ↑(UU - 551)
  push_cast at q
  --> q : ∑ x, (∑ x_1 < x, 1 / (↑(dd x x_1) / 1000) - (16 / (↑(da x) / 1000) + 13 / (↑(db x) / 1000))) + 208 / 3.881 ≤ ↑UU - 551
  have A (z:ℚ) (d:Fin 29 → ℕ) (H:∀ i,∑ k,(|cq i k- ![0,0,z] k|+1/2)^2≤((d i:ℚ)/1000)^2) (i) : ‖x i-nu z‖≤(d i:ℝ)/1000 := by
    have r := (Rat.cast_le (K:=ℝ)).2 (H i)
    --> r : ↑(∑ k, (|cq i k - ![0, 0, z] k| + 1 / 2) ^ 2) ≤ ↑((↑(d i) / 1000) ^ 2)
    push_cast at r
    --> r : ∑ x, (|↑(cq i x) - ↑(![0, 0, z] x)| + 1 / 2) ^ 2 ≤ (↑(d i) / 1000) ^ 2
    apply le_of_sq_le_sq _ (by positivity)
    --> ⊢ ‖x i - nu ↑z‖ ^ 2 ≤ (↑(d i) / 1000) ^ 2
    rw [ns]; refine le_trans (sum_le_sum fun k _ => ?_) r
    --> k : Fin 3;  x✝ : k ∈ univ  ⊢ (x i - nu ↑z).ofLp k ^ 2 ≤ (|↑(cq i k) - ↑(![0, 0, z] k)| + 1 / 2) ^ 2
    rw [show ((![0,0,z] k:ℚ):ℝ)=nu z k by fin_cases k <;> simp [nu],← sq_abs]
    --> ⊢ |(x i - nu ↑z).ofLp k| ^ 2 ≤ (|↑(cq i k) - (nu ↑z).ofLp k| + 1 / 2) ^ 2
    exact pow_le_pow_left₀ (abs_nonneg _) (near h i k _) 2
  rw [pot]
  --> ⊢ ∑ i, (∑ j < i, 1 / ‖x i - x j‖ - (16 / ‖x i - nu 1.74‖ + 13 / ‖x i - nu (-2.141)‖)) + 208 / 3.881 ≤ ↑UU - 551
  refine le_trans (add_le_add (sum_le_sum fun i _ => sub_le_sub (sum_le_sum fun j hj => ?_) (add_le_add ?_ ?_)) le_rfl) q
  --> i : Fin 29;  x✝ : i ∈ univ;  j : Fin 29;  hj : j ∈ Iio i  ⊢ 1 / ‖x i - x j‖ ≤ 1 / (↑(dd i j) / 1000)
  · obtain ⟨-,p,r⟩ := q1 i j (mem_Iio.1 hj).ne'
    --> p : 0 < dd i j;  r : (↑(dd i j) / 1000) ^ 2 ≤ ∑ k, max (|cq i k - cq j k| - 1) 0 ^ 2
    have r := (Rat.cast_le (K:=ℝ)).2 r
    --> r : ↑((↑(dd i j) / 1000) ^ 2) ≤ ↑(∑ k, max (|cq i k - cq j k| - 1) 0 ^ 2)
    push_cast at r
    --> r : (↑(dd i j) / 1000) ^ 2 ≤ ∑ x, max (|↑(cq i x) - ↑(cq j x)| - 1) 0 ^ 2
    refine one_div_le_one_div_of_le (by positivity) (le_of_sq_le_sq (r.trans ?_) (norm_nonneg _))
    --> ⊢ ∑ x, max (|↑(cq i x) - ↑(cq j x)| - 1) 0 ^ 2 ≤ ‖x i - x j‖ ^ 2
    rw [ns]; refine sum_le_sum fun k _ => ?_
    --> k : Fin 3;  x✝ : k ∈ univ  ⊢ max (|↑(cq i k) - ↑(cq j k)| - 1) 0 ^ 2 ≤ (x i - x j).ofLp k ^ 2
    rw [← sq_abs ((x i-x j) k)]
    --> ⊢ max (|↑(cq i k) - ↑(cq j k)| - 1) 0 ^ 2 ≤ |(x i - x j).ofLp k| ^ 2
    refine pow_le_pow_left₀ (le_max_right _ _) (max_le ?_ (abs_nonneg _)) 2
    --> ⊢ |↑(cq i k) - ↑(cq j k)| - 1 ≤ |(x i - x j).ofLp k|
    show |cc i k-cc j k|-1≤|x i k-x j k|
    linarith [h i k,h j k,abs_sub_comm (x i k) (cc i k),abs_sub_le (cc i k) (x i k) (cc j k),abs_sub_le (x i k) (x j k) (cc j k)]
  --> i : Fin 29;  x✝ : i ∈ univ  ⊢ 16 / (↑(da i) / 1000) ≤ 16 / ‖x i - nu 1.74‖
  · exact div_le_div_of_nonneg_left (by norm_num) (norm_pos_iff.2 (sub_ne_zero.2 (a i))) (by simpa using A 1.74 da (by decide +kernel) i)
  --> i : Fin 29;  x✝ : i ∈ univ  ⊢ 13 / (↑(db i) / 1000) ≤ 13 / ‖x i - nu (-2.141)‖
  · exact div_le_div_of_nonneg_left (by norm_num) (norm_pos_iff.2 (sub_ne_zero.2 (b i))) (by simpa using A (-2.141) db (by decide +kernel) i)
abbrev PP := Equiv.Perm (Fin 29)
lemma pinv (x:X) (s:PP) : SS.potential (x∘s)=SS.potential x := by
  have a (y:X) : ∑ i,∑ j,1/‖y i-y j‖=2*∑ i,∑ j∈Iio i,1/‖y i-y j‖ := by
    have e (i j) : 1/‖y i-y j‖=(if j∈Iio i then 1/‖y i-y j‖ else 0)+(if i∈Iio j then 1/‖y j-y i‖ else 0) := by
      rcases lt_trichotomy i j with h|h|h
      --> h : i < j
      · simp [h,h.not_gt,norm_sub_rev]
      --> h : i = j
      · simp [h]
      --> h : j < i
      · simp [h,h.not_gt]
    rw [sum_congr rfl fun i _ => sum_congr rfl fun j _ => e i j]
    --> ⊢ ∑ i, ∑ j, ((if j ∈ Iio i then 1 / ‖y i - y j‖ else 0) + if i ∈ Iio j then 1 / ‖y j - y i‖ else 0) = 2 * ∑ i, ∑ j < i, 1 / ‖y i - y j‖
    simp only [sum_add_distrib]
    --> ⊢ ((∑ x, ∑ x_1, if x_1 ∈ Iio x then 1 / ‖y x - y x_1‖ else 0) + ∑ x, ∑ x_1, if x ∈ Iio x_1 then 1 / ‖y x_1 - y x‖ else 0) = 2 * ∑ i, ∑ j < i, 1 / ‖y i - y j‖
    rw [two_mul]; /-> ⊢ … = ∑ i, ∑ j < i, 1 / ‖y i - y j‖ + ∑ i, ∑ j < i, 1 / ‖y i - y j‖ -/ refine congrArg₂ _ ?_ (sum_comm.trans ?_) <;> simp only [sum_ite_mem,univ_inter]
  have b : ∑ i,∑ j,1/‖(x∘s) i-(x∘s) j‖=∑ i,∑ j,1/‖x i-x j‖ := Fintype.sum_equiv s _ _ fun i => Fintype.sum_equiv s _ _ fun j => rfl
  rw [a,a] at b
  --> b : 2 * ∑ i, ∑ j < i, 1 / ‖(x ∘ ⇑s) i - (x ∘ ⇑s) j‖ = 2 * ∑ i, ∑ j < i, 1 / ‖x i - x j‖
  simp only [pot,sum_sub_distrib,Function.comp] at b ⊢
  --> b : 2 * ∑ x_1, ∑ x_2 < x_1, 1 / ‖x (s x_1) - x (s x_2)‖ = 2 * ∑ i, ∑ j < i, 1 / ‖x i - x j‖
  --> ⊢ ∑ x_1, ∑ x_2 < x_1, 1 / ‖x (s x_1) - x (s x_2)‖ - ∑ x_1, (16 / ‖x (s x_1) - nu 1.74‖ + 13 / ‖x (s x_1) - nu (-2.141)‖) + 208 / 3.881 = ∑ x_1, ∑ j < x_1, 1 / ‖x x_1 - x j‖ - ∑ x_1, (16 / ‖x x_1 - nu 1.74‖ + 13 / ‖x x_1 - nu (-2.141)‖) + 208 / 3.881
  linarith [Equiv.sum_comp s fun i => 16/‖x i-nu 1.74‖+13/‖x i-nu (-2.141)‖]
lemma uniq {s t:PP} {x} (a:x∈Bx (cc∘s)) (b:x∈Bx (cc∘t)) : s=t := by
  refine Equiv.ext fun i => by_contra fun h => ?_
  --> i : Fin 29;  h : ¬s i = t i  ⊢ False
  obtain ⟨k,r⟩ := (q1 _ _ h).1
  --> k : Fin 3;  r : 1 < |cq (s i) k - cq (t i) k|
  have r : (1:ℝ) < |(cq (s i) k:ℝ)-cq (t i) k| := by exact_mod_cast r
  have a : |x i k-cq (s i) k|≤1/2 := a i k
  have b : |x i k-cq (t i) k|≤1/2 := b i k
  rw [abs_sub_comm] at a
  --> a : |↑(cq (s i) k) - (x i).ofLp k| ≤ 1 / 2
  linarith [abs_sub_le (cq (s i) k:ℝ) (x i k) (cq (t i) k)]
def sg (s:PP) : ℝ := (Equiv.Perm.sign s:ℤ)
lemma orth (A:Finset PP) (a:ℝ) (f:PP → X → ℝ) (n:∀ s,Nice (f s)) (h:∀ s x,f s x≠0 → x∈Bx (cc∘s)) : ∫ x,(∑ s∈A,a*sg s*f s x)^2=a^2*∑ s∈A,∫ x,f s x^2 := by
  rw [← integral_finset_sum _ fun s _ => (n s).i,← integral_const_mul]
  --> ⊢ ∫ (x : X), (∑ s ∈ A, a * sg s * f s x) ^ 2 = ∫ (a_1 : X), a ^ 2 * ∑ i ∈ A, f i a_1 ^ 2
  refine integral_congr_ae (.of_forall fun x => ?_)
  --> x : X  ⊢ (fun x => (∑ s ∈ A, a * sg s * f s x) ^ 2) x = (fun a_1 => a ^ 2 * ∑ i ∈ A, f i a_1 ^ 2) x
  dsimp only
  --> ⊢ (∑ s ∈ A, a * sg s * f s x) ^ 2 = a ^ 2 * ∑ i ∈ A, f i x ^ 2
  rw [sq,sum_mul_sum,mul_sum]
  --> ⊢ ∑ i ∈ A, ∑ j ∈ A, a * sg i * f i x * (a * sg j * f j x) = ∑ i ∈ A, a ^ 2 * f i x ^ 2
  refine sum_congr rfl fun s m => ?_
  --> s : PP;  m : s ∈ A  ⊢ ∑ j ∈ A, a * sg s * f s x * (a * sg j * f j x) = a ^ 2 * f s x ^ 2
  rw [sum_eq_single_of_mem s m]
  --> ⊢ a * sg s * f s x * (a * sg s * f s x) = a ^ 2 * f s x ^ 2
  · rcases Int.units_eq_one_or (Equiv.Perm.sign s) with e|e <;> simp [sg,e] <;> ring
  --> ⊢ ∀ b ∈ A, b ≠ s → a * sg s * f s x * (a * sg b * f b x) = 0
  intro t _ ne
  --> t : PP;  a✝ : t ∈ A;  ne : t ≠ s  ⊢ a * sg s * f s x * (a * sg t * f t x) = 0
  by_contra z
  --> z : ¬a * sg s * f s x * (a * sg t * f t x) = 0  ⊢ False
  exact ne (uniq (h t x fun e => z (by simp [e])) (h s x fun e => z (by simp [e])))
lemma upp : ∃ f,SS.IsState f ∧ SS.energy f≤UU := by
  obtain ⟨A,hA⟩ : ∃ A:Finset PP,∀ s,s∈A := ⟨univ,mem_univ⟩
  have cp := card_pos.2 ⟨1,hA 1⟩
  --> cp : 0 < #A
  have j := jp
  --> j : 0 < J
  obtain ⟨a,ha⟩ : ∃ a:ℝ,a^2*(A.card*J^87)=1 := ⟨√((A.card*J^87)⁻¹),by rw [Real.sq_sqrt (by positivity),inv_mul_cancel₀ (by positivity)]⟩
  let f (x) := ∑ s∈A,a*sg s*Ph (cc∘s) x
  have h : Sm f := ContDiff.sum fun s _ => contDiff_const.mul (ps _)
  have su (x) (z:f x≠0) : ∃ s:PP,x∈tsupport (Ph (cc∘s)) := by
    obtain ⟨s,_,e⟩ := exists_ne_zero_of_sum_ne_zero z
    --> s : PP;  left✝ : s ∈ A;  e : a * sg s * Ph (cc ∘ ⇑s) x ≠ 0
    exact ⟨s,subset_tsupport _ (right_ne_zero_of_mul e)⟩
  have sb (x) (z:f x≠0) : ∃ s:PP,x∘s∈Bx cc := by
    obtain ⟨s,e⟩ := su x z
    --> s : PP;  e : x ∈ tsupport (Ph (cc ∘ ⇑s))
    exact ⟨s.symm,fun i k => by simpa using pt _ e (s.symm i) k⟩
  have c : HasCompactSupport f := .intro (isCompact_iUnion fun s:PP => (pn (cc∘s)).s) fun x n => by_contra fun z => n (Set.mem_iUnion.2 (su x z))
  have n : Nice f := ⟨h.continuous,c⟩
  have o : ∫ x,f x^2=1 := by
    refine (orth A a _ (fun s => pn _) fun s x z => pt _ (subset_tsupport _ z)).trans ?_
    --> ⊢ a ^ 2 * ∑ s ∈ A, ∫ (x : X), Ph (cc ∘ ⇑s) x ^ 2 = 1
    simpa only [p2,sum_const,nsmul_eq_mul] using ha
  refine ⟨f,⟨h,c,⟨?_,?_⟩,o⟩,?_⟩
  --> ⊢ (molecule 29 15 nuclei).Allowed f
  · intro i j ne _ x
    --> i j : Fin 29;  ne : i ≠ j;  a✝ : ↑i < 15 ↔ ↑j < 15;  x : Fin 29 → Space
    --> ⊢ f (x ∘ ⇑(Equiv.swap i j)) = -f x
    simp only [f,← sum_neg_distrib]
    --> ⊢ ∑ s ∈ A, a * sg s * Ph (cc ∘ ⇑s) (x ∘ ⇑(Equiv.swap i j)) = ∑ x_1 ∈ A, -(a * sg x_1 * Ph (cc ∘ ⇑x_1) x)
    refine sum_equiv (Equiv.mulRight (Equiv.swap i j)) (by simp [hA]) fun s _ => ?_
    --> s : PP;  x✝ : s ∈ A
    --> ⊢ … = -(a * sg ((Equiv.mulRight (Equiv.swap i j)) s) * Ph (cc ∘ ⇑((Equiv.mulRight (Equiv.swap i j)) s)) x)
    have e : Ph (cc∘s) (x∘Equiv.swap i j)=Ph (cc∘⇑(s*Equiv.swap i j)) x :=
      Fintype.prod_equiv ((Equiv.swap i j).prodCongr (.refl _)) _ _ fun p => by simp
    rw [e]; /-> ⊢ a * sg s * Ph (cc ∘ ⇑(s * Equiv.swap i j)) x = … -/ simp [sg,ne]
  --> ⊢ (fun ψ => ∀ (x : Fin 29 → Space), ψ x ≠ 0 → ∀ (i : Fin 29), x i ∈ region) f
  · intro x z i
    --> x : Fin 29 → Space;  z : f x ≠ 0;  i : Fin 29  ⊢ x i ∈ region
    obtain ⟨s,e⟩ := sb x z
    --> s : PP;  e : x ∘ ⇑s ∈ Bx cc
    simpa using reg e (s.symm i)
  --> ⊢ SS.energy f ≤ ↑UU
  obtain ⟨ki,ke⟩ := kin h c
  --> ki : Integrable (kinetic SS.mass f) volume
  --> ke : ∫ (x : Fin 29 → Space), kinetic SS.mass f x = ∑ i, ∑ k, ∫ (x : X), (fderiv ℝ f x) (ee i k) ^ 2 / (2 * 1)
  unfold Particles.energy
  --> ⊢ ∫ (x : Fin 29 → Space), kinetic SS.mass f x + SS.potential x * f x ^ 2 ≤ ↑UU
  by_cases I : Integrable fun x => kinetic SS.mass f x+SS.potential x*f x^2
  swap; rw [integral_undef I]; /-> I : ¬Integrable (fun x => kinetic SS.mass f x + SS.potential x * f x ^ 2) volume  ⊢ 0 ≤ ↑UU -/ norm_num [UU]
  --> I : Integrable (fun x => kinetic SS.mass f x + SS.potential x * f x ^ 2) volume
  have V := (integrable_add_iff_integrable_right' ki).1 I
  --> V : Integrable (fun x => SS.potential x * f x ^ 2) volume
  have K (i k) : ∫ x,fderiv ℝ f x (ee i k)^2/(2*1)≤19/3 := by
    have e (x) : fderiv ℝ f x (ee i k)=∑ s∈A,a*sg s*fderiv ℝ (Ph (cc∘s)) x (ee i k) :=
      ld h (HasDerivAt.fun_sum fun s _ => HasDerivAt.const_mul _ ((df (ps _) x).hasFDerivAt.hasLineDerivAt _))
    simp only [e]
    --> ⊢ ∫ (x : X), (∑ s ∈ A, a * sg s * (fderiv ℝ (Ph (cc ∘ ⇑s)) x) (ee i k)) ^ 2 / (2 * 1) ≤ 19 / 3
    rw [integral_div,orth A a (fun s x => fderiv ℝ (Ph (cc∘s)) x (ee i k)) (fun s => dn (ps _) (pn _).s _) fun s x z => pt _ (support_fderiv_subset ℝ fun e => z (by simp [e]))]
    --> ⊢ (a ^ 2 * ∑ s ∈ A, ∫ (x : X), (fderiv ℝ (Ph (cc ∘ ⇑s)) x) (ee i k) ^ 2) / (2 * 1) ≤ 19 / 3
    have b := sum_le_sum (s:=A) fun s _ => pk (cc∘s) i k
    --> b : ∑ i_1 ∈ A, ∫ (x : X), (fderiv ℝ (Ph (cc ∘ ⇑i_1)) x) (ee i k) ^ 2 ≤ ∑ i ∈ A, 38 / 3 * J ^ 87
    rw [sum_const,nsmul_eq_mul] at b
    --> b : ∑ i_1 ∈ A, ∫ (x : X), (fderiv ℝ (Ph (cc ∘ ⇑i_1)) x) (ee i k) ^ 2 ≤ ↑(#A) * (38 / 3 * J ^ 87)
    linarith [mul_le_mul_of_nonneg_left b (sq_nonneg a)]
  have T : ∫ x,kinetic SS.mass f x≤551 := ke.trans_le ((sum_le_sum fun i _ => sum_le_sum fun k _ => K i k).trans (by norm_num))
  have N (c:Space) : ∀ᵐ x:X,∀ i,x i≠c := ae_all_iff.2 fun i => Measure.ae_eval_ne (fun _:Fin 29 => (volume:Measure Space)) i c
  have W := integral_mono_ae V (n.i.const_mul (UU-551:ℝ)) (by
    --> ⊢ (fun x => SS.potential x * f x ^ 2) ≤ᵐ[volume] fun x => (↑UU - 551) * f x ^ 2
    filter_upwards [N (nu 1.74),N (nu (-2.141))] with x a b
    --> ha : a✝ ^ 2 * (↑(#A) * J ^ 87) = 1;  x : Fin 29 → Space;  a : ∀ (i : Fin 29), x i ≠ nu 1.74
    --> b : ∀ (i : Fin 29), x i ≠ nu (-2.141)  ⊢ SS.potential x * f x ^ 2 ≤ (↑UU - 551) * f x ^ 2
    by_cases z:f x=0
    --> z : f x = 0
    · simp [z]
    --> z : ¬f x = 0
    obtain ⟨s,e⟩ := sb x z
    --> s : PP;  e : x ∘ ⇑s ∈ Bx cc
    exact mul_le_mul_of_nonneg_right ((pinv x s).symm.trans_le (pu e (fun i => a _) fun i => b _)) (sq_nonneg _))
  --> W : ∫ (x : Fin 29 → Space), SS.potential x * f x ^ 2 ≤ ∫ (x : Fin 29 → Space), (↑UU - 551) * f x ^ 2
  rw [integral_const_mul,o] at W
  --> W : ∫ (x : Fin 29 → Space), SS.potential x * f x ^ 2 ≤ (↑UU - 551) * 1
  rw [integral_add ki V]; /-> ⊢ (∫ (a : Fin 29 → Space), kinetic SS.mass f a) + ∫ (a : Fin 29 → Space), SS.potential a * f a ^ 2 ≤ ↑UU -/ linarith
lemma both : -4135≤quantity ∧ quantity≤UU := by
  obtain ⟨f,a,b⟩ := upp
  --> f : (Fin 29 → Space) → ℝ;  a : SS.IsState f;  b : SS.energy f ≤ ↑UU
  have l : ∀ e∈SS.energy '' {f | SS.IsState f},-4135≤e := by rintro _ ⟨f,h,rfl⟩; /-> a : SS.IsState f✝;  b : SS.energy f✝ ≤ ↑UU;  h : f ∈ {f | SS.IsState f}  ⊢ -4135 ≤ SS.energy f -/ exact low h
  exact ⟨le_csInf ⟨_,f,a,rfl⟩ l,(csInf_le ⟨_,l⟩ ⟨f,a,rfl⟩).trans b⟩
end
theorem main : Facts → Claim (-4135) ∧ ¬Claim (646.881) := by
  intro _
  --> a✝ : Facts
  have h := both
  --> h : -4135 ≤ quantity ∧ quantity ≤ ↑UU
  norm_num [UU,Claim] at h ⊢
  --> h : -4135 ≤ quantity ∧ quantity ≤ 16172 / 25  ⊢ -4135 ≤ quantity ∧ quantity < 646881 / 1000
  constructor <;> linarith [h.1,h.2]
```
